# Confined AlS: bounds proved in Lean

## Problem

I want rigorous lower and upper bounds on the ground-state energy of AlS with its nuclei 3.881 bohr apart under confinement, in hartree. A hard wall, on which the wave function vanishes, keeps the electrons inside an ellipsoid about the origin, with semi-axes of 2.6, 2.1 and 5.8 bohr along x, y and z. Otherwise the Hamiltonian is the nonrelativistic Coulomb one, with fixed point nuclei, and the energy includes their repulsion. The Lean file below gives their positions in bohr.

## Result

The exact value is between -3983.5 and 528.49.

## The claim in Lean 4

```lean
import Mathlib

open MeasureTheory

abbrev Space := EuclideanSpace ℝ (Fin 3)

/-- `N` quantum particles: their masses, their potential energy, and a condition on their wave function. -/
structure Particles (N : ℕ) where
  mass : Fin N → ℝ
  potential : (Fin N → Space) → ℝ
  Allowed : ((Fin N → Space) → ℝ) → Prop

def Particles.IsState {N : ℕ} (S : Particles N) (ψ : (Fin N → Space) → ℝ) : Prop :=
  ContDiff ℝ (⊤ : ℕ∞) ψ ∧ HasCompactSupport ψ ∧ S.Allowed ψ ∧ ∫ x, ψ x ^ 2 = 1

noncomputable def kinetic {N : ℕ} (mass : Fin N → ℝ) (ψ : (Fin N → Space) → ℝ)
    (x : Fin N → Space) : ℝ :=
  ∑ i, ∑ k, fderiv ℝ ψ x (Pi.single i (EuclideanSpace.single k 1)) ^ 2 / (2 * mass i)

noncomputable def Particles.energy {N : ℕ} (S : Particles N) (ψ : (Fin N → Space) → ℝ) : ℝ :=
  ∫ x, (kinetic S.mass ψ x + S.potential x * ψ x ^ 2)

noncomputable def Particles.groundEnergy {N : ℕ} (S : Particles N) : ℝ :=
  sInf (S.energy '' {ψ | S.IsState ψ})

/-- The Pauli principle for electrons, of which the first `up` have spin up and the rest spin down. -/
def Pauli {N : ℕ} (up : ℕ) (ψ : (Fin N → Space) → ℝ) : Prop :=
  ∀ i j : Fin N, i ≠ j → (i.val < up ↔ j.val < up) → ∀ x, ψ (x ∘ Equiv.swap i j) = -ψ x

/-- The Coulomb energy of electrons at `x`, among nuclei given as (charge, position). -/
noncomputable def coulomb {N : ℕ} (nuclei : List (ℝ × Space)) (x : Fin N → Space) : ℝ :=
  ∑ i, ((∑ j ∈ Finset.Iio i, 1 / ‖x i - x j‖) - (nuclei.map fun n => n.1 / ‖x i - n.2‖).sum)

/-- The Coulomb repulsion of the nuclei, with each pair counted once. -/
noncomputable def nuclearRepulsion : List (ℝ × Space) → ℝ
  | [] => 0
  | n :: rest => (rest.map fun m => n.1 * m.1 / ‖n.2 - m.2‖).sum + nuclearRepulsion rest

/-- `N` electrons, `up` of them with spin up, among fixed nuclei. -/
noncomputable def molecule (N up : ℕ) (nuclei : List (ℝ × Space)) : Particles N where
  mass _ := 1
  potential x := coulomb nuclei x + nuclearRepulsion nuclei
  Allowed := Pauli up

/-- The same particles, with a further condition on their wave function. -/
def Particles.restrict {N : ℕ} (S : Particles N) (P : ((Fin N → Space) → ℝ) → Prop) : Particles N :=
  { S with Allowed := fun ψ => S.Allowed ψ ∧ P ψ }

/-- The same particles, with `V` added to their potential energy. -/
def Particles.perturb {N : ℕ} (S : Particles N) (V : (Fin N → Space) → ℝ) : Particles N :=
  { S with potential := fun x => S.potential x + V x }

/-- The energy levels, by the min-max principle. They are counted from 0, with multiplicity. -/
noncomputable def Particles.level {N : ℕ} (S : Particles N) (k : ℕ) : ℝ :=
  sInf {E | ∃ ψ : Fin (k + 1) → (Fin N → Space) → ℝ, ∀ c : Fin (k + 1) → ℝ, ∑ a, c a ^ 2 = 1 →
    S.IsState (∑ a, c a • ψ a) ∧ S.energy (∑ a, c a • ψ a) ≤ E}

noncomputable def mean {N : ℕ} (f ψ : (Fin N → Space) → ℝ) : ℝ :=
  ∫ x, f x * ψ x ^ 2

/-- The value of `A` in the ground state, or its least value if there are several: the lower limit of
`A ψ` as the energy of `ψ` tends to the lowest. -/
noncomputable def Particles.groundValue {N : ℕ} (S : Particles N) (A : ((Fin N → Space) → ℝ) → ℝ) : ℝ :=
  sSup {a | ∃ ε > 0, ∀ ψ, S.IsState ψ → S.energy ψ ≤ S.groundEnergy + ε → a ≤ A ψ}

/-- The same particles, kept inside `region` by a hard wall. -/
def Particles.confine {N : ℕ} (S : Particles N) (region : Set Space) : Particles N :=
  S.restrict fun ψ => ∀ x, ψ x ≠ 0 → ∀ i, x i ∈ region

noncomputable def nuclei : List (ℝ × Space) :=
  [(16, !₂[0, 0, 1.74]), (13, !₂[0, 0, -2.141])]

def region : Set Space :=
  {r | (r 0 / 2.6) ^ 2 + (r 1 / 2.1) ^ 2 + (r 2 / 5.8) ^ 2 < 1}

noncomputable def quantity : ℝ :=
  ((molecule 29 15 nuclei).confine region).groundEnergy

def Claim (bound : ℝ) : Prop :=
  bound ≤ quantity
```

No numerical facts are assumed, so `Facts` below is just `True`.

## Proof

Comments that start with `-->` or `/->` are Lean's own output: what is new in the first goal and its hypotheses before the next tactic, apart from very long entries. In them, … is a subterm that hasn't changed since that goal or hypothesis was last shown.

```lean
def hh:ℚ:=504/1000
def KK:ℝ:=9.85
def VV:ℚ:=100
def cc (i:Fin 29) (k:Fin 3):ℚ:=(![![-1436,-657,1572],![-96,-1317,-1993],![0,-1385,1691],![-82,0,-2141],![1428,650,1638],![-412,-749,-3637],![1205,0,-3602],![1351,663,-1907],![-1372,0,3226],![1421,-658,1635],![-1577,-708,-239],![0,-1530,-182],![0,1381,1718],![-1589,695,-234],![1,1530,-165],![-108,1315,-1985],![-9,930,3533],![-1737,0,-2023],![1593,-700,-97],![0,0,1740],![-1437,658,1566],![-6,-3,-219],![1,-934,3526],![0,0,4990],![-429,740,-3639],![1358,-653,-1914],![0,0,-4995],![1354,0,3271],![1570,726,-97]] i k:ℤ)/1000
def dd (i j:Fin 29):ℚ:=(![![0,2578,428,2727,1879,4201,4474,3060,646,1849,803,860,1115,868,1451,2743,1191,2587,2126,428,307,889,1038,2447,422… (a table of numbers)
def ra (i:Fin 29):ℚ:=(![2359,4651,2032,4453,2331,6083,6112,4695,2781,2330,3460,3206,2021,3459,3194,4645,2757,4846,3366,873,2362,2566,2751,3822,6086,4701,7275,2802,3361] i:ℕ)/1000
def rb (i:Fin 29):ℚ:=(![4785,2026,4757,923,4839,2532,2653,2313,6185,4835,3405,3234,4780,3411,3247,2030,6363,2380,3513,4443,4781,2531,6357,7669,2535,2311,3433,6222,3509] i:ℕ)/1000
set_option maxHeartbeats 1500000
noncomputable section
open Filter Topology Finset
abbrev X:=Fin 29→Space
def SS:=(molecule 29 15 nuclei).confine region
def ee (i:Fin 29) (k:Fin 3):X:=Pi.single i (EuclideanSpace.single k 1)
def D (f:X→ℝ) (v x:X):=fderiv ℝ f x v
abbrev Sm (f:X→ℝ):=ContDiff ℝ (⊤:ℕ∞) f
def pa:Space:=!₂[0,0,1.74]
def pb:Space:=!₂[0,0,-2.141]
lemma ns (y p:Space):‖y-p‖^2=∑k,(y k-p k)^2:=by simp [EuclideanSpace.norm_sq_eq]
lemma pab:‖pa-pb‖=3.881:=by
  apply (sq_eq_sq₀ (norm_nonneg _) (by norm_num)).1
  rw [ns];simp [pa,pb,Fin.sum_univ_three];norm_num
lemma pot (x:X):SS.potential x=∑i,∑j∈Iio i,1/‖x i-x j‖-∑i,(16/‖x i-pa‖+13/‖x i-pb‖)+208/3.881:=by
  change coulomb [(16,pa),(13,pb)] x+nuclearRepulsion [(16,pa),(13,pb)]=_
  --> ⊢ coulomb [(16, pa), (13, pb)] x + nuclearRepulsion [(16, pa), (13, pb)] = …
  simp [coulomb,nuclearRepulsion,pab];/-> ⊢ 16 * 13 / 3.881 = 208 / 3.881 -/ norm_num
lemma kin (f x):kinetic SS.mass f x=(∑i,∑k,D f (ee i k) x^2)/2:=by
  simp [kinetic,SS,molecule,Particles.confine,Particles.restrict,D,ee,sum_div]
lemma ln {f:X→ℝ} (h:Sm f) (v x):HasDerivAt (fun t:ℝ=>f (x+t•v)) (D f v x) 0:=
  (h.differentiable (by simp) x).hasFDerivAt.hasLineDerivAt v
lemma dc {f} (h:Sm f) (v):Continuous (D f v):=(h.continuous_fderiv (by simp)).clm_apply continuous_const
lemma im {f g:X→ℝ} (h:Continuous f) (c:HasCompactSupport f) (k:Continuous g):Integrable fun x=>g x*f x^2:=
  (k.mul (h.pow 2)).integrable_of_hasCompactSupport (c.mono (by intro x;/-> x : X  ⊢ x ∈ Function.support (g * f ^ 2) → x ∈ Function.support f -/ simp))
lemma i0 {f:X→ℝ} (h:Continuous f) (c:HasCompactSupport f):Integrable fun x=>f x^2:=by
  simpa using im h c (continuous_const (y:=1))
lemma i1 {f} (h:Sm f) (c:HasCompactSupport f) (v):Integrable fun x=>D f v x^2:=i0 (dc h v) (c.fderiv_apply ℝ v)
lemma hardy {f g} (h:Sm f) (c:HasCompactSupport f) (k:Sm g) (v):
    Integrable (fun x=>D f v x^2+(g x^2-D g v x)*f x^2) ∧ 0≤∫x,D f v x^2+(g x^2-D g v x)*f x^2:=by
  have I:=(i1 h c v).add (im h.continuous c ((k.continuous.pow 2).sub (dc k v)))
  --> I : Integrable ((fun x => D f v x ^ 2) + fun x => (g ^ 2 - D g v) x * f x ^ 2) volume
  let G:=fun x=> -g x*(f x*f x)
  have s:Sm G:=k.neg.mul (h.mul h)
  have t:HasCompactSupport G:=c.mono (by intro x;/-> x : X  ⊢ x ∈ Function.support G → x ∈ Function.support f -/ simp [G])
  have J:Integrable (D G v):=(dc s v).integrable_of_hasCompactSupport (t.fderiv_apply ℝ v)
  haveI:(volume:Measure X).IsAddHaarMeasure:=Measure.pi.isAddHaarMeasure _
  have z:=integral_mul_fderiv_eq_neg_fderiv_mul_of_integrable (μ:=volume) (f:=fun _:X=>(1:ℝ)) (g:=G) (v:=v) (by simp) (by simp only [one_mul];exact J) (by simpa using s.continuous.integrable_of_hasCompactSupport t) (by simp) (fun x _=>s.differentiable (by simp) x)
  --> z : ∫ (x : X), 1 * (fderiv ℝ G x) v = -∫ (x : X), (fderiv ℝ (fun x => 1) x) v * G x
  have z:0=∫x,D G v x:=by simpa [D] using z.symm
  refine ⟨I,z.le.trans (integral_mono J I fun x=>?_)⟩
  --> x : X  ⊢ D G v x ≤ D f v x ^ 2 + (g x ^ 2 - D g v x) * f x ^ 2
  rw [(ln s v x).unique ((ln k v x).neg.mul ((ln h v x).mul (ln h v x)))]
  --> ⊢ -D g v x * (f (x + 0 • v) * f (x + 0 • v)) + (-fun t => g (x + t • v)) 0 * (D f v x * f (x + 0 • v) + f (x + 0 • v) * D f v x) ≤ …
  simp
  --> ⊢ -(D g v x * (f x * f x)) ≤ D f v x ^ 2 + (g x ^ 2 - D g v x) * f x ^ 2 + g x * (D f v x * f x + f x * D f v x)
  nlinarith [sq_nonneg (D f v x+g x*f x)]
def rr (e:ℝ) (y p:Space):=√(‖y-p‖^2+e)
def w (e y p) (k:Fin 3):=((rr e y p)⁻¹-1/3.881)*(y k-p k)
def w' (e y p) (k:Fin 3):=(rr e y p)⁻¹-1/3.881-(y k-p k)^2/rr e y p^3
lemma ws {e} (h:0<e) (p i k):Sm fun x=>w e (x i) p k:=by
  have a:Sm fun x=>‖x i-p‖^2:=ContDiff.norm_sq ℝ (by fun_prop)
  exact ((((a.add contDiff_const).sqrt (fun x=>by positivity)).inv (fun x=>by positivity)).sub contDiff_const).mul (by fun_prop)
lemma wd {e} (h:0<e) (p i k) (x:X):HasDerivAt (fun t:ℝ=>w e ((x+t•ee i k) i) p k) (w' e (x i) p k) 0:=by
  have a:=(hasDerivAt_id' (0:ℝ)).const_add (x i k-p k)
  --> a : HasDerivAt (fun x_1 => (x i).ofLp k - p.ofLp k + x_1) 1 0
  have b:=(((((a.fun_pow 2).sub_const ((x i k-p k)^2)).add_const (‖x i-p‖^2+e)).sqrt (by simp;positivity)).fun_inv (by simp only [add_zero,sub_self];positivity)).sub_const (1/3.881) |>.fun_mul a
  refine (b.congr_deriv ?_).congr_of_eventuallyEq (.of_forall fun t=>?_)
  --> ⊢ -(↑2 * ((x i).ofLp k - p.ofLp k + 0) ^ (2 - 1) * 1 / (2 * √(((x i).ofLp k - p.ofLp k + 0) ^ 2 - ((x i).ofLp k - p.ofLp k) ^ 2 + (‖x i - p‖ ^ 2 + e)))) / √(((x i).ofLp k - p.ofLp k + 0) ^ 2 - ((x i).ofLp k - p.ofLp k) ^ 2 + (‖x i - p‖ ^ 2 + e)) ^ 2 * ((x i).ofLp k - p.ofLp k + 0) + ((√(((x i).ofLp k - p.ofLp k + 0) ^ 2 - ((x i).ofLp k - p.ofLp k) ^ 2 + (‖x i - p‖ ^ 2 + e)))⁻¹ - 1 / 3.881) * 1 = w' e (x i) p k
  · simp only [add_zero,sub_self,zero_add,w',rr];push_cast;/-> ⊢ -(2 * ((x i).ofLp k - p.ofLp k) ^ 1 * 1 / (2 * √(‖x i - p‖ ^ 2 + e))) / √(‖x i - p‖ ^ 2 + e) ^ 2 * ((x i).ofLp k - p.ofLp k) + ((√(‖x i - p‖ ^ 2 + e))⁻¹ - 1 / 3.881) * 1 = (√(‖x i - p‖ ^ 2 + e))⁻¹ - 1 / 3.881 - ((x i).ofLp k - p.ofLp k) ^ 2 / √(‖x i - p‖ ^ 2 + e) ^ 3 -/ ring
  --> t : ℝ
  --> ⊢ … t = (fun i_1 => ((√(((x i).ofLp k - p.ofLp k + i_1) ^ 2 - ((x i).ofLp k - p.ofLp k) ^ 2 + (‖x i - p‖ ^ 2 + e)))⁻¹ - 1 / 3.881) * ((x i).ofLp k - p.ofLp k + i_1)) t
  · simp only [w,rr,ns,Fin.sum_univ_three]
    congr 1
    --> ⊢ (√((((x + t • ee i k) i).ofLp 0 - p.ofLp 0) ^ 2 + (((x + t • ee i k) i).ofLp 1 - p.ofLp 1) ^ 2 + (((x + t • ee i k) i).ofLp 2 - p.ofLp 2) ^ 2 + e))⁻¹ - 1 / 3.881 = (√(((x i).ofLp k - p.ofLp k + t) ^ 2 - ((x i).ofLp k - p.ofLp k) ^ 2 + (((x i).ofLp 0 - p.ofLp 0) ^ 2 + ((x i).ofLp 1 - p.ofLp 1) ^ 2 + ((x i).ofLp 2 - p.ofLp 2) ^ 2 + e)))⁻¹ - 1 / 3.881
    · congr 3;/-> ⊢ (((x + t • ee i k) i).ofLp 0 - p.ofLp 0) ^ 2 + (((x + t • ee i k) i).ofLp 1 - p.ofLp 1) ^ 2 + (((x + t • ee i k) i).ofLp 2 - p.ofLp 2) ^ 2 + e = ((x i).ofLp k - p.ofLp k + t) ^ 2 - ((x i).ofLp k - p.ofLp k) ^ 2 + (((x i).ofLp 0 - p.ofLp 0) ^ 2 + ((x i).ofLp 1 - p.ofLp 1) ^ 2 + ((x i).ofLp 2 - p.ofLp 2) ^ 2 + e) -/ fin_cases k <;> simp [ee] <;> ring
    --> ⊢ ((x + t • ee i k) i).ofLp k - p.ofLp k = (x i).ofLp k - p.ofLp k + t
    · simp [ee];/-> ⊢ (x i).ofLp k + t - p.ofLp k = (x i).ofLp k - p.ofLp k + t -/ ring
lemma wb {e} (h:0<e) (y p k):w e y p k^2≤2+(y k-p k)^2 ∧ -1≤w' e y p k:=by
  have r:0<rr e y p:=by unfold rr;/-> ⊢ 0 < √(‖y - p‖ ^ 2 + e) -/ positivity
  have a:(y k-p k)^2≤rr e y p^2:=by
    rw [rr,Real.sq_sqrt (by positivity),ns]
    --> ⊢ (y.ofLp k - p.ofLp k) ^ 2 ≤ ∑ k, (y.ofLp k - p.ofLp k) ^ 2 + e
    linarith [single_le_sum (fun k _=>sq_nonneg (y k-p k)) (mem_univ k)]
  unfold w w'
  --> ⊢ (((rr e y p)⁻¹ - 1 / 3.881) * (y.ofLp k - p.ofLp k)) ^ 2 ≤ 2 + (y.ofLp k - p.ofLp k) ^ 2 ∧ -1 ≤ (rr e y p)⁻¹ - 1 / 3.881 - (y.ofLp k - p.ofLp k) ^ 2 / rr e y p ^ 3
  generalize rr e y p=s at *
  --> s : ℝ;  r : 0 < s;  a : (y.ofLp k - p.ofLp k) ^ 2 ≤ s ^ 2
  --> ⊢ ((s⁻¹ - 1 / 3.881) * (y.ofLp k - p.ofLp k)) ^ 2 ≤ 2 + (y.ofLp k - p.ofLp k) ^ 2 ∧ -1 ≤ s⁻¹ - 1 / 3.881 - (y.ofLp k - p.ofLp k) ^ 2 / s ^ 3
  generalize y k-p k=d at *
  --> d : ℝ;  a : d ^ 2 ≤ s ^ 2
  --> ⊢ ((s⁻¹ - 1 / 3.881) * d) ^ 2 ≤ 2 + d ^ 2 ∧ -1 ≤ s⁻¹ - 1 / 3.881 - d ^ 2 / s ^ 3
  have b:(s⁻¹*d)^2≤1:=by field_simp;/-> ⊢ d ^ 2 ≤ s ^ 2 -/ exact a
  have c:d^2/s^3≤ s⁻¹:=by field_simp;exact a
  constructor <;> nlinarith [sq_nonneg (s⁻¹*d+d/3.881),sq_nonneg d]
def q (e y k):=(16*w e y pa k+13*w e y pb k)^2-(16*w' e y pa k+13*w' e y pb k)
lemma alg (a b c:ℝ) (ha:0<a) (hb:0<b) (h:1≤a+b) (i:a≤b+1) (j:b≤a+1) (k:16*a+13*b≤45) (e:2*a*b*c=a^2+b^2-1):256*(1-a)^2+169*(1-b)^2+416*((1-a)*(1-b))*c≤256:=by
  have p:=mul_pos ha hb
  --> p : 0 < a * b
  have c1:c≤1:=by
    have:(a-b)^2≤1:=by nlinarith only [i,j]
    by_contra! n;/-> n : 1 < c  ⊢ False -/ nlinarith only [mul_pos p (sub_pos.2 n),this,e]
  have c0:1≤a∨1≤b→0≤c:=by
    intro o;by_contra! n;have:=mul_neg_of_pos_of_neg p n
    --> o : 1 ≤ a ∨ 1 ≤ b;  n : c < 0;  this : a * b * c < 0  ⊢ False
    rcases o with o|o <;> nlinarith only [o,this,e,sq_nonneg a,sq_nonneg b]
  rcases le_total 1 a with u|u <;> rcases le_total 1 b with v|v
  --> u : 1 ≤ a;  v : 1 ≤ b
  all_goals have U:=sub_nonneg.2 u;have V:=sub_nonneg.2 v;have m:=mul_nonneg U V
  --> U : 0 ≤ a - 1;  V : 0 ≤ b - 1;  m : 0 ≤ (a - 1) * (b - 1)
  · have:(16*a+13*b-29)^2≤16^2:=by apply sq_le_sq' <;> linarith
    nlinarith only [this,mul_nonneg m (sub_nonneg.2 c1)]
  --> v : b ≤ 1;  U : 0 ≤ a - 1;  V : 0 ≤ 1 - b;  m : 0 ≤ (a - 1) * (1 - b)
  · have:(a-b)^2≤1:=by nlinarith only [i,j]
    nlinarith only [this,m,mul_nonneg m (c0 (.inl u)),sq_nonneg (1-b)]
  --> u : a ≤ 1;  U : 0 ≤ 1 - a;  V : 0 ≤ b - 1;  m : 0 ≤ (1 - a) * (b - 1)
  · have:(a-b)^2≤1:=by nlinarith only [i,j]
    nlinarith only [this,m,mul_nonneg m (c0 (.inr v)),sq_nonneg (1-b)]
  --> u : a ≤ 1;  v : b ≤ 1;  U : 0 ≤ 1 - a;  V : 0 ≤ 1 - b;  m : 0 ≤ (1 - a) * (1 - b)
  · have:(16*a+13*b-29)^2≤16^2:=by apply sq_le_sq' <;> linarith
    nlinarith only [this,mul_nonneg m (sub_nonneg.2 c1)]
lemma qb (y) (h:y∈region) (a:y≠pa) (b:y≠pb):∑k,q 0 y k+2*(16/‖y-pa‖+13/‖y-pb‖)≤278.417:=by
  replace a:=norm_sub_pos_iff.2 a
  --> a : 0 < ‖y - pa‖
  replace b:=norm_sub_pos_iff.2 b
  --> b : 0 < ‖y - pb‖
  have A:‖y-pa‖^2=y 0^2+y 1^2+(y 2-1.74)^2:=by rw [ns];/-> ⊢ ∑ k, (y.ofLp k - pa.ofLp k) ^ 2 = y.ofLp 0 ^ 2 + y.ofLp 1 ^ 2 + (y.ofLp 2 - 1.74) ^ 2 -/ simp [pa,Fin.sum_univ_three]
  have B:‖y-pb‖^2=y 0^2+y 1^2+(y 2+2.141)^2:=by rw [ns];/-> ⊢ ∑ k, (y.ofLp k - pb.ofLp k) ^ 2 = y.ofLp 0 ^ 2 + y.ofLp 1 ^ 2 + (y.ofLp 2 + 2.141) ^ 2 -/ simp [pb,Fin.sum_univ_three]
  have t:=dist_triangle_left pa pb y
  --> t : dist pa pb ≤ dist y pa + dist y pb
  have u:=dist_triangle y pa pb
  --> u : dist y pb ≤ dist y pa + dist pa pb
  have v:=dist_triangle_right y pa pb
  --> v : dist y pa ≤ dist y pb + dist pa pb
  simp only [dist_eq_norm,pab] at t u v
  --> t : 3.881 ≤ ‖y - pa‖ + ‖y - pb‖;  u : ‖y - pb‖ ≤ ‖y - pa‖ + 3.881;  v : ‖y - pa‖ ≤ ‖y - pb‖ + 3.881
  simp only [q,w,w',rr,add_zero,Real.sqrt_sq (norm_nonneg _)]
  --> ⊢ ∑ k, ((16 * ((‖y - pa‖⁻¹ - 1 / 3.881) * (y.ofLp k - pa.ofLp k)) + 13 * ((‖y - pb‖⁻¹ - 1 / 3.881) * (y.ofLp k - pb.ofLp k))) ^ 2 - (16 * (‖y - pa‖⁻¹ - 1 / 3.881 - (y.ofLp k - pa.ofLp k) ^ 2 / ‖y - pa‖ ^ 3) + 13 * (‖y - pb‖⁻¹ - 1 / 3.881 - (y.ofLp k - pb.ofLp k) ^ 2 / ‖y - pb‖ ^ 3))) + 2 * (16 / ‖y - pa‖ + 13 / ‖y - pb‖) ≤ 278.417
  generalize ‖y-pa‖=r at *
  --> r : ℝ;  a : 0 < r;  A : r ^ 2 = y.ofLp 0 ^ 2 + y.ofLp 1 ^ 2 + (y.ofLp 2 - 1.74) ^ 2
  --> t : 3.881 ≤ r + ‖y - pb‖;  u : ‖y - pb‖ ≤ r + 3.881;  v : r ≤ ‖y - pb‖ + 3.881
  --> ⊢ ∑ k, ((16 * ((r⁻¹ - 1 / 3.881) * (y.ofLp k - pa.ofLp k)) + …) ^ 2 - (16 * (r⁻¹ - 1 / 3.881 - (y.ofLp k - pa.ofLp k) ^ 2 / r ^ 3) + …)) + 2 * (16 / r + 13 / ‖y - pb‖) ≤ 278.417
  generalize ‖y-pb‖=s at *
  --> s : ℝ;  b : 0 < s;  B : s ^ 2 = y.ofLp 0 ^ 2 + y.ofLp 1 ^ 2 + (y.ofLp 2 + 2.141) ^ 2
  --> t : 3.881 ≤ r + s;  u : s ≤ r + 3.881;  v : r ≤ s + 3.881
  --> ⊢ ∑ k, ((… + 13 * ((s⁻¹ - 1 / 3.881) * (y.ofLp k - pb.ofLp k))) ^ 2 - (… + 13 * (s⁻¹ - 1 / 3.881 - (y.ofLp k - pb.ofLp k) ^ 2 / s ^ 3))) + 2 * (16 / r + 13 / s) ≤ 278.417
  have k:16*r+13*s≤174:=by
    simp only [region,Set.mem_setOf_eq,div_pow] at h;norm_num at h
    --> h : y.ofLp 0 ^ 2 / (169 / 25) + y.ofLp 1 ^ 2 / (441 / 100) + y.ofLp 2 ^ 2 / (841 / 25) < 1
    have H:y 0^2+y 1^2+676/3364*y 2^2≤6.76:=by nlinarith only [h,sq_nonneg (y 1)]
    obtain ⟨l,m⟩:=abs_le_of_sq_le_sq' (a:=y 2) (b:=5.8) (by nlinarith only [H,sq_nonneg (y 0),sq_nonneg (y 1)]) (by norm_num)
    --> l : -5.8 ≤ y.ofLp 2;  m : y.ofLp 2 ≤ 5.8
    rcases le_total 0 (y 2) with z|z
    --> z : 0 ≤ y.ofLp 2
    · nlinarith only [A,B,H,m,mul_nonneg z (sub_nonneg.2 m),sq_nonneg (r-4),sq_nonneg (s-8)]
    --> z : y.ofLp 2 ≤ 0
    · nlinarith only [A,B,H,l,mul_nonneg (sub_nonneg.2 z) (sub_nonneg.2 l),sq_nonneg (r-8),sq_nonneg (s-4)]
  have G:=alg (r/3.881) (s/3.881) ((r^2+s^2-3.881^2)/(2*r*s)) (by positivity) (by positivity) (by norm_num;linarith) (by norm_num;linarith) (by norm_num;linarith) (by norm_num;linarith) (by field_simp)
  --> G : 256 * (1 - r / 3.881) ^ 2 + 169 * (1 - s / 3.881) ^ 2 + 416 * ((1 - r / 3.881) * (1 - s / 3.881)) * ((r ^ 2 + s ^ 2 - 3.881 ^ 2) / (2 * r * s)) ≤ 256
  calc _=(256*(r⁻¹-1/3.881)^2+16/r^3)*r^2+(169*(s⁻¹-1/3.881)^2+13/s^3)*s^2+208*(r⁻¹-1/3.881)*(s⁻¹-1/3.881)*(r^2+s^2-3.881^2)-16/r-13/s+87/3.881:=by
        rw [A,B,Fin.sum_univ_three];simp [pa,pb];ring
    _≤256+87/3.881:=by
        refine add_le_add (le_trans (le_of_eq ?_) G) le_rfl
        --> ⊢ … = 256 * (1 - r / 3.881) ^ 2 + 169 * (1 - s / 3.881) ^ 2 + 416 * ((1 - r / 3.881) * (1 - s / 3.881)) * ((r ^ 2 + s ^ 2 - 3.881 ^ 2) / (2 * r * s))
        field_simp;/-> ⊢ ((256 * r * (3.881 - r) ^ 2 + 3.881 ^ 2 * 16) * s + r * (169 * s * (3.881 - s) ^ 2 + 3.881 ^ 2 * 13) + (3.881 - r) * (3.881 - s) * 208 * (r ^ 2 + s ^ 2 - 3.881 ^ 2) - 3.881 ^ 2 * 16 * s - r * 3.881 ^ 2 * 13) * 2 = r * s * (256 * (3.881 - r) ^ 2 + 169 * (3.881 - s) ^ 2) * 2 + (3.881 - r) * (3.881 - s) * (r ^ 2 + s ^ 2 - 3.881 ^ 2) * 416 -/ ring
    _≤_:=by norm_num
lemma lower (f) (H:SS.IsState f):-3983.5≤SS.energy f:=by
  obtain ⟨h,c,al,n⟩:=H
  --> h : ContDiff ℝ (↑⊤) f;  c : HasCompactSupport f;  al : SS.Allowed f
  --> n : ∫ (x : Fin 29 → Space), f x ^ 2 = 1
  let E:=fun x=>kinetic SS.mass f x+SS.potential x*f x^2
  change _≤∫x,E x
  --> ⊢ -3983.5 ≤ ∫ (x : Fin 29 → Space), E x
  by_cases I:Integrable E
  swap
  --> I : ¬Integrable E volume
  · rw [integral_undef I];/-> ⊢ -3983.5 ≤ 0 -/ norm_num
  --> I : Integrable E volume
  let G:=fun e (x:X)=>∑i,∑k,(D f (ee i k) x^2+q e (x i) k*f x^2)
  have g (e) (p:0<e):Integrable (G e)∧0≤∫x,G e x:=by
    have S {m} (u:Fin m→X→ℝ) (h:∀i,Integrable (u i)∧0≤∫x,u i x):Integrable (fun x=>∑i,u i x)∧0≤∫x,∑i,u i x:=
      ⟨integrable_finset_sum _ fun i _=>(h i).1,by rw [integral_finset_sum _ fun i _=>(h i).1];/-> m : ℕ;  u : Fin m → X → ℝ;  h : ∀ (i : Fin m), Integrable (u i) volume ∧ 0 ≤ ∫ (x : X), u i x  ⊢ 0 ≤ ∑ i, ∫ (a : X), u i a ∂volume -/ exact sum_nonneg fun i _=>(h i).2⟩
    refine S _ fun i=>S _ fun k=>?_
    --> i : Fin 29;  k : Fin 3
    --> ⊢ Integrable (fun x => D f (ee i k) x ^ 2 + q e (x i) k * f x ^ 2) volume ∧ 0 ≤ ∫ (x : X), D f (ee i k) x ^ 2 + q e (x i) k * f x ^ 2
    have s:Sm fun x=>16*w e (x i) pa k+13*w e (x i) pb k:=(contDiff_const.mul (ws p ..)).add (contDiff_const.mul (ws p ..))
    have d:=fun x=>(ln s (ee i k) x).unique (((wd p pa i k x).const_mul 16).add ((wd p pb i k x).const_mul 13))
    --> d : ∀ (x : X), D (fun x => 16 * w e (x i) pa k + 13 * w e (x i) pb k) (ee i k) x = 16 * w' e (x i) pa k + 13 * w' e (x i) pb k
    simpa only [d,q] using hardy h c s (ee i k)
  let B:=fun x:X=>∑i,∑k,(D f (ee i k) x^2+(2000+512*(x i k-pa k)^2+338*(x i k-pb k)^2)*f x^2)
  have ib:Integrable B:=integrable_finset_sum _ fun i _=>integrable_finset_sum _ fun k _=>(i1 h c _).add (im h.continuous c (by fun_prop))
  have gb (e x) (p:0<e):G e x≤B x:=by
    dsimp only [G,B];gcongr with i _ k _
    --> i : Fin 29;  a✝¹ : i ∈ univ;  k : Fin 3;  a✝ : k ∈ univ
    --> ⊢ q e (x i) k ≤ 2000 + 512 * ((x i).ofLp k - pa.ofLp k) ^ 2 + 338 * ((x i).ofLp k - pb.ofLp k) ^ 2
    have a:=wb p (x i) pa k;have b:=wb p (x i) pb k
    --> a : w e (x i) pa k ^ 2 ≤ 2 + ((x i).ofLp k - pa.ofLp k) ^ 2 ∧ -1 ≤ w' e (x i) pa k
    --> b : w e (x i) pb k ^ 2 ≤ 2 + ((x i).ofLp k - pb.ofLp k) ^ 2 ∧ -1 ≤ w' e (x i) pb k
    unfold q;/-> ⊢ (16 * w e (x i) pa k + 13 * w e (x i) pb k) ^ 2 - (16 * w' e (x i) pa k + 13 * w' e (x i) pb k) ≤ … -/ nlinarith only [a.1,a.2,b.1,b.2,sq_nonneg (16*w e (x i) pa k-13*w e (x i) pb k)]
  let M:=fun x=>2*E x+7967*f x^2
  have j:=(i0 h.continuous c).const_mul 7967
  --> j : Integrable (fun x => 7967 * f x ^ 2) volume
  have J:Integrable M:=(I.const_mul 2).add j
  have ev:∀ᶠ e:ℝ in 𝓝[>]0,0<e:=self_mem_nhdsWithin
  have T:Tendsto (fun e=>∫x,max (M x) (G e x)) (𝓝[>]0) (𝓝 (∫x,M x)):=by
    refine tendsto_integral_filter_of_dominated_convergence (fun x=>|M x|+|B x|) (ev.mono fun e p=>(J.sup (g e p).1).1) (ev.mono fun e p=>.of_forall fun x=>?_) (J.abs.add ib.abs) ?_
    --> e : ℝ;  p : 0 < e;  x : Fin 29 → Space  ⊢ ‖max (M x) (G e x)‖ ≤ |M x| + |B x|
    · have:=gb e x p
      --> this : G e x ≤ B x
      exact (by intro a b c h;grind:∀a b c:ℝ,b≤c→|max a b|≤|a|+|c|) _ _ _ this
    --> ⊢ ∀ᵐ (a : Fin 29 → Space), Tendsto (fun n => max (M a) (G n a)) (𝓝[>] 0) (𝓝 (M a))
    have ae (p:Space):∀ᵐ x:X,∀i,x i≠p:=ae_all_iff.2 fun i=>Measure.ae_eval_ne (fun _:Fin 29=>(volume:Measure Space)) i p
    filter_upwards [ae pa,ae pb] with x a b
    --> x : Fin 29 → Space;  a : ∀ (i : Fin 29), x i ≠ pa;  b : ∀ (i : Fin 29), x i ≠ pb
    --> ⊢ Tendsto (fun n => max (M x) (G n x)) (𝓝[>] 0) (𝓝 (M x))
    have l:G 0 x≤M x:=by
      simp only [G,M,E,kin,sum_add_distrib,←sum_mul]
      --> ⊢ ∑ x_1, ∑ x_2, D f (ee x_1 x_2) x ^ 2 + (∑ i, ∑ i_1, q 0 (x i) i_1) * f x ^ 2 ≤ 2 * ((∑ x_1, ∑ x_2, D f (ee x_1 x_2) x ^ 2) / 2 + SS.potential x * f x ^ 2) + 7967 * f x ^ 2
      by_cases z:f x=0
      --> z : f x = 0
      · rw [z];/-> ⊢ … + (∑ i, ∑ i_1, q 0 (x i) i_1) * 0 ^ 2 ≤ 2 * (… + SS.potential x * 0 ^ 2) + 7967 * 0 ^ 2 -/ linarith
      --> z : ¬f x = 0
      have u:=sum_le_sum (s:=univ) fun i _=>qb (x i) (al.2 x z i) (a i) (b i)
      --> u : ∑ i, (∑ k, q 0 (x i) k + 2 * (16 / ‖x i - pa‖ + 13 / ‖x i - pb‖)) ≤ ∑ i, 278.417
      rw [sum_add_distrib,←mul_sum,sum_const,card_fin,nsmul_eq_mul] at u
      --> u : ∑ x_1, ∑ k, q 0 (x x_1) k + 2 * ∑ i, (16 / ‖x i - pa‖ + 13 / ‖x i - pb‖) ≤ ↑29 * 278.417
      have v:0≤∑i,∑j∈Iio i,1/‖x i-x j‖:=by positivity
      have:∑i,∑k,q 0 (x i) k≤2*SS.potential x+7967:=by rw [pot];push_cast at u;/-> u : ∑ x_1, ∑ k, q 0 (x x_1) k + 2 * ∑ i, (16 / ‖x i - pa‖ + 13 / ‖x i - pb‖) ≤ 29 * 278.417  ⊢ ∑ i, ∑ k, q 0 (x i) k ≤ 2 * (∑ i, ∑ j < i, 1 / ‖x i - x j‖ - ∑ i, (16 / ‖x i - pa‖ + 13 / ‖x i - pb‖) + 208 / 3.881) + 7967 -/ linarith
      linarith [mul_le_mul_of_nonneg_right this (sq_nonneg (f x))]
    have C (y p k) (h:y≠p):ContinuousAt (w · y p k) 0∧ContinuousAt (w' · y p k) 0:=by
      have:=norm_sub_pos_iff.2 h
      --> this : 0 < ‖y - p‖
      unfold w w' rr;/-> ⊢ ContinuousAt (fun x => ((√(‖y - p‖ ^ 2 + x))⁻¹ - 1 / 3.881) * (y.ofLp k - p.ofLp k)) 0 ∧ ContinuousAt (fun x => (√(‖y - p‖ ^ 2 + x))⁻¹ - 1 / 3.881 - (y.ofLp k - p.ofLp k) ^ 2 / √(‖y - p‖ ^ 2 + x) ^ 3) 0 -/ constructor <;> fun_prop (disch:=positivity)
    have t:Tendsto (G · x) (𝓝 0) (𝓝 (G 0 x)):=by
      refine tendsto_finset_sum _ fun i _=>tendsto_finset_sum _ fun k _=>?_
      --> i : Fin 29;  x✝¹ : i ∈ univ;  k : Fin 3;  x✝ : k ∈ univ
      --> ⊢ Tendsto (fun x_1 => D f (ee i k) x ^ 2 + q x_1 (x i) k * f x ^ 2) (𝓝 0) (𝓝 (D f (ee i k) x ^ 2 + q 0 (x i) k * f x ^ 2))
      have u:=C _ _ k (a i);have v:=C _ _ k (b i)
      --> u : ContinuousAt (fun x_1 => w x_1 (x i) pa k) 0 ∧ ContinuousAt (fun x_1 => w' x_1 (x i) pa k) 0
      --> v : ContinuousAt (fun x_1 => w x_1 (x i) pb k) 0 ∧ ContinuousAt (fun x_1 => w' x_1 (x i) pb k) 0
      exact (((((u.1.tendsto.const_mul 16).add (v.1.tendsto.const_mul 13)).pow 2).sub ((u.2.tendsto.const_mul 16).add (v.2.tendsto.const_mul 13))).mul_const _).const_add _
    have:=(tendsto_const_nhds (x:=M x)).max t
    --> this : Tendsto (fun b => max (M x) (G b x)) (𝓝 0) (𝓝 (max (M x) (G 0 x)))
    rw [max_eq_left l] at this
    --> this : Tendsto (fun b => max (M x) (G b x)) (𝓝 0) (𝓝 (M x))
    exact this.mono_left nhdsWithin_le_nhds
  have:=ge_of_tendsto T (ev.mono fun e p=>(g e p).2.trans (integral_mono (g e p).1 (J.sup (g e p).1) fun x=>le_max_right _ _))
  --> this : 0 ≤ ∫ (x : Fin 29 → Space), M x
  dsimp only [M] at this
  --> this : 0 ≤ ∫ (x : Fin 29 → Space), 2 * E x + 7967 * f x ^ 2
  rw [integral_add (I.const_mul 2) j,integral_const_mul,integral_const_mul,n] at this
  --> this : 0 ≤ (2 * ∫ (a : Fin 29 → Space), E a) + 7967 * 1
  linarith

lemma bump (h K:ℝ) (hp:0<h) (hk:2.5<K*h^2):∃f:ℝ→ℝ,ContDiff ℝ (⊤:ℕ∞) f∧(∀t,f t≠0→|t|≤h)∧∫t,deriv f t^2<K*∫t,f t^2:=by
  let S:=Real.smoothTransition
  have s:ContDiff ℝ (⊤:ℕ∞) S:=Real.smoothTransition.contDiff
  have sc:=s.continuous_deriv (by simp)
  --> sc : Continuous (deriv S)
  have s0 (u) (h:u<0):S u=0:=Real.smoothTransition.zero_of_nonpos h.le
  have s1 (u) (h:1<u):S u=1:=Real.smoothTransition.one_of_one_le h.le
  have d0 (u:ℝ) (h:u<0):deriv S u=0:=(EventuallyEq.deriv_eq ((eventually_lt_nhds h).mono s0)).trans (deriv_const _ _)
  have d1 (u:ℝ) (h:1<u):deriv S u=0:=(EventuallyEq.deriv_eq ((eventually_gt_nhds h).mono s1)).trans (deriv_const _ _)
  obtain ⟨C,hC⟩:=(show Continuous fun u=>u*deriv S u by fun_prop).bounded_above_of_compact_support (.intro (isCompact_Icc (a:=0) (b:=1)) (by intro u hu;simp only [Set.mem_Icc,not_and_or,not_le] at hu;rcases hu with a|a;simp [d0 u a];/-> u : ℝ;  a : 1 < u  ⊢ u * deriv S u = 0 -/ simp [d1 u a]))
  --> C : ℝ;  hC : ∀ (x : ℝ), ‖x * deriv S x‖ ≤ C
  let u:=fun t:ℝ=>h^2-t^2
  let f:=fun n t:ℝ=>u t*S (n*u t)
  have fs (n):ContDiff ℝ (⊤:ℕ∞) (f n):=by dsimp [f,u];/-> ⊢ ContDiff ℝ ↑⊤ fun t => (h ^ 2 - t ^ 2) * S (n * (h ^ 2 - t ^ 2)) -/ fun_prop
  have fd (n t):deriv (f n) t=(-2*t)*(S (n*u t)+n*u t*deriv S (n*u t)):=by
    have a:HasDerivAt u (-2*t) t:=by simpa using (hasDerivAt_pow 2 t).const_sub (h^2)
    refine (a.mul ((s.differentiable (by simp) _).hasDerivAt.comp t (a.const_mul n))).deriv.trans ?_
    --> ⊢ -2 * t * (S ∘ fun y => n * u y) t + u t * (deriv S (n * u t) * (n * (-2 * t))) = …
    simp;/-> ⊢ -(2 * t * S (n * u t)) + -(u t * (deriv S (n * u t) * (n * (2 * t)))) = -(2 * t * …) -/ ring
  have un (t) (a:h < |t|):u t<0:=by dsimp [u];/-> ⊢ h ^ 2 - t ^ 2 < 0 -/ nlinarith [sq_abs t]
  have L (p g:ℝ→ℝ) (C:ℝ) (pc:Continuous p) (gc:Continuous g) (b:∀t,|g t|≤C) (g0:∀t<0,g t=0) (g1:∀t,1 < t → g t=1):Tendsto (fun n:ℝ=>∫t,(p t*g (n*u t))^2) atTop (𝓝 (∫t in -h..h,p t^2)):=by
    rw [intervalIntegral.integral_of_le (by linarith),integral_Ioc_eq_integral_Ioo]
    --> ⊢ Tendsto (fun n => ∫ (t : ℝ), (p t * g (n * u t)) ^ 2) atTop (𝓝 (∫ (t : ℝ) in Set.Ioo (-h) h, p t ^ 2 ∂volume))
    refine Tendsto.congr' (f₁:=fun n=>∫t in Set.Ioo (-h) h,(p t*g (n*u t))^2) ?_ ?_
    --> ⊢ (fun n => ∫ (t : ℝ) in Set.Ioo (-h) h, (p t * g (n * u t)) ^ 2) =ᶠ[atTop] fun n => ∫ (t : ℝ), (p t * g (n * u t)) ^ 2
    · filter_upwards [eventually_gt_atTop 0] with n hn
      --> n : ℝ;  hn : 0 < n
      --> ⊢ ∫ (t : ℝ) in Set.Ioo (-h) h, (p t * g (n * u t)) ^ 2 = ∫ (t : ℝ), (p t * g (n * u t)) ^ 2
      rw [←integral_Icc_eq_integral_Ioo]
      --> ⊢ ∫ (t : ℝ) in Set.Icc (-h) h, (p t * g (n * u t)) ^ 2 = ∫ (t : ℝ), (p t * g (n * u t)) ^ 2
      refine setIntegral_eq_integral_of_forall_compl_eq_zero fun t a=>?_
      --> t : ℝ;  a : t ∉ Set.Icc (-h) h  ⊢ (p t * g (n * u t)) ^ 2 = 0
      simp [g0 _ (mul_neg_of_pos_of_neg hn (un t (not_le.1 fun b=>a (abs_le.1 b))))]
    --> ⊢ Tendsto (fun n => ∫ (t : ℝ) in Set.Ioo (-h) h, (p t * g (n * u t)) ^ 2) atTop …
    refine tendsto_integral_filter_of_dominated_convergence (fun t=>(|p t| *C)^2) (.of_forall fun n=>Continuous.aestronglyMeasurable (by dsimp [u];fun_prop)) (.of_forall fun n=>.of_forall fun t=>?_) ((Continuous.integrableOn_Icc (by fun_prop)).mono_set Set.Ioo_subset_Icc_self) ?_
    --> n t : ℝ  ⊢ ‖(p t * g (n * u t)) ^ 2‖ ≤ (|p t| * C) ^ 2
    · simp only [norm_pow,norm_mul,Real.norm_eq_abs];gcongr;/-> ⊢ |g (n * u t)| ≤ C -/ exact b _
    --> ⊢ ∀ᵐ (a : ℝ) ∂volume.restrict (Set.Ioo (-h) h), Tendsto (fun n => (p a * g (n * u a)) ^ 2) atTop (𝓝 (p a ^ 2))
    filter_upwards [ae_restrict_mem measurableSet_Ioo] with t a
    --> t : ℝ;  a : t ∈ Set.Ioo (-h) h  ⊢ Tendsto (fun n => (p t * g (n * u t)) ^ 2) atTop (𝓝 (p t ^ 2))
    have:0<u t:=sub_pos.2 (sq_lt_sq' a.1 a.2)
    apply tendsto_const_nhds.congr'
    --> ⊢ (fun x => p t ^ 2) =ᶠ[atTop] fun n => (p t * g (n * u t)) ^ 2
    filter_upwards [eventually_gt_atTop (1/u t)] with n hn
    --> n : ℝ;  hn : 1 / u t < n  ⊢ p t ^ 2 = (p t * g (n * u t)) ^ 2
    rw [g1 _ ((div_lt_iff₀ this).1 hn),mul_one]
  have sb (t):|S t|≤1:=(abs_of_nonneg (Real.smoothTransition.nonneg t)).trans_le (Real.smoothTransition.le_one t)
  have A:=L u S 1 (by fun_prop) s.continuous sb s0 s1
  --> A : Tendsto (fun n => ∫ (t : ℝ), (u t * S (n * u t)) ^ 2) atTop (𝓝 (∫ (t : ℝ) in -h..h, u t ^ 2))
  have B:=L (fun t=> -2*t) (fun t=>S t+t*deriv S t) (1+C) (by fun_prop) (s.continuous.add (by fun_prop)) (fun t=>(abs_add_le _ _).trans (add_le_add (sb t) (hC t))) (fun t a=>by simp [s0 t a,d0 t a]) (fun t a=>by simp [s1 t a,d1 t a])
  --> B : Tendsto (fun n => ∫ (t : ℝ), (-2 * t * (S (n * u t) + n * u t * deriv S (n * u t))) ^ 2) atTop (𝓝 (∫ (t : ℝ) in -h..h, (-2 * t) ^ 2))
  have Z:=B.eventually_lt (A.const_mul K) (by
    --> ⊢ ∫ (t : ℝ) in -h..h, (-2 * t) ^ 2 < K * ∫ (t : ℝ) in -h..h, u t ^ 2
    have e (t):u t^2=h^4-2*h^2*t^2+t^4:=by dsimp [u];/-> ⊢ (h ^ 2 - t ^ 2) ^ 2 = h ^ 4 - 2 * h ^ 2 * t ^ 2 + t ^ 4 -/ ring
    simp only [e,mul_pow]
    --> ⊢ ∫ (t : ℝ) in -h..h, (-2) ^ 2 * t ^ 2 < K * ∫ (t : ℝ) in -h..h, h ^ 4 - 2 * h ^ 2 * t ^ 2 + t ^ 4
    rw [intervalIntegral.integral_add,intervalIntegral.integral_sub]
    --> ⊢ … < K * (((∫ (x : ℝ) in -h..h, h ^ 4) - ∫ (x : ℝ) in -h..h, 2 * h ^ 2 * x ^ 2) + ∫ (x : ℝ) in -h..h, x ^ 4)
    · simp only [intervalIntegral.integral_const_mul,integral_pow,intervalIntegral.integral_const];norm_num
      --> ⊢ 4 * ((h ^ 3 - (-h) ^ 3) / 3) < K * ((h + h) * h ^ 4 - 2 * h ^ 2 * ((h ^ 3 - (-h) ^ 3) / 3) + (h ^ 5 - (-h) ^ 5) / 5)
      nlinarith [mul_lt_mul_of_pos_right hk (pow_pos hp 3)]
    --> ⊢ IntervalIntegrable (fun x => h ^ 4) volume (-h) h
    all_goals exact Continuous.intervalIntegrable (by fun_prop) _ _)
  --> Z : ∀ᶠ (x : ℝ) in atTop, ∫ (t : ℝ), (-2 * t * (S (x * u t) + x * u t * deriv S (x * u t))) ^ 2 < K * ∫ (t : ℝ), (u t * S (x * u t)) ^ 2
  obtain ⟨n,a,b⟩:=(Z.and (eventually_gt_atTop 0)).exists
  --> n : ℝ
  --> a : ∫ (t : ℝ), (-2 * t * (S (n * u t) + n * u t * deriv S (n * u t))) ^ 2 < K * ∫ (t : ℝ), (u t * S (n * u t)) ^ 2
  --> b : 0 < n
  refine ⟨f n,fs n,fun t z=>?_,by simp only [fd];/-> ⊢ ∫ (t : ℝ), (-2 * t * (S (n * u t) + n * u t * deriv S (n * u t))) ^ 2 < K * ∫ (t : ℝ), f n t ^ 2 -/ exact a⟩
  --> t : ℝ;  z : f n t ≠ 0  ⊢ |t| ≤ h
  contrapose! z
  --> z : h < |t|  ⊢ f n t = 0
  simp [f,s0 _ (mul_neg_of_pos_of_neg b (un t z))]
def Bx (i) (y:Space):=∀k,|y k-cc i k|≤(hh:ℝ)
lemma far {i y} (h:Bx i y) (k) (p:ℝ):(y k-p)^2≤(|cc i k-p|+hh)^2:=by
  rw [←sq_abs];gcongr;/-> ⊢ |y.ofLp k - p| ≤ |↑(cc i k) - p| + ↑hh -/ linarith [h k,abs_sub_le (y k) (cc i k) p]
lemma dp:∀i j,(i≠j→0<dd i j)∧dd i j=dd j i∧dd i j^2≤∑k,(max 0 (|cc i k-cc j k|-2*hh))^2:=by decide +kernel
lemma sep {i j y z} (a:Bx i y) (b:Bx j z):dd i j≤‖y-z‖:=by
  refine le_of_sq_le_sq ?_ (norm_nonneg _)
  --> ⊢ ↑(dd i j) ^ 2 ≤ ‖y - z‖ ^ 2
  have:=(Rat.cast_le (K:=ℝ)).2 (dp i j).2.2
  --> this : ↑(dd i j ^ 2) ≤ ↑(∑ k, max 0 (|cc i k - cc j k| - 2 * hh) ^ 2)
  push_cast at this
  --> this : ↑(dd i j) ^ 2 ≤ ∑ x, max 0 (|↑(cc i x) - ↑(cc j x)| - 2 * ↑hh) ^ 2
  rw [ns];refine this.trans (sum_le_sum fun k _=>?_)
  --> k : Fin 3;  x✝ : k ∈ univ
  --> ⊢ max 0 (|↑(cc i k) - ↑(cc j k)| - 2 * ↑hh) ^ 2 ≤ (y.ofLp k - z.ofLp k) ^ 2
  rw [←sq_abs (y k-_)];gcongr
  --> ⊢ max 0 (|↑(cc i k) - ↑(cc j k)| - 2 * ↑hh) ≤ |y.ofLp k - z.ofLp k|
  refine max_le (abs_nonneg _) ?_
  --> ⊢ |↑(cc i k) - ↑(cc j k)| - 2 * ↑hh ≤ |y.ofLp k - z.ofLp k|
  linarith [a k,b k,abs_sub_le (cc i k:ℝ) (y k) (cc j k),abs_sub_le (y k) (z k) (cc j k),abs_sub_comm (y k) (cc i k)]
lemma ins {i y} (a:Bx i y):y∈region:=by
  have:∀i,(|cc i 0|+hh)^2*100/676+(|cc i 1|+hh)^2*100/441+(|cc i 2|+hh)^2*100/3364<1:=by decide +kernel
  have:=(Rat.cast_lt (K:=ℝ)).2 (this i)
  --> this : ↑((|cc i 0| + hh) ^ 2 * 100 / 676 + (|cc i 1| + hh) ^ 2 * 100 / 441 + (|cc i 2| + hh) ^ 2 * 100 / 3364) < ↑1
  push_cast at this
  --> this : (|↑(cc i 0)| + ↑hh) ^ 2 * 100 / 676 + (|↑(cc i 1)| + ↑hh) ^ 2 * 100 / 441 + (|↑(cc i 2)| + ↑hh) ^ 2 * 100 / 3364 < 1
  have b:=fun k=>far a k 0
  --> b : ∀ (k : Fin 3), (y.ofLp k - 0) ^ 2 ≤ (|↑(cc i k) - 0| + ↑hh) ^ 2
  simp only [sub_zero] at b
  --> b : ∀ (k : Fin 3), y.ofLp k ^ 2 ≤ (|↑(cc i k)| + ↑hh) ^ 2
  simp only [region,Set.mem_setOf_eq,div_pow];norm_num;/-> ⊢ y.ofLp 0 ^ 2 / (169 / 25) + y.ofLp 1 ^ 2 / (441 / 100) + y.ofLp 2 ^ 2 / (841 / 25) < 1 -/ linarith [b 0,b 1,b 2]
lemma att {i y} (a:Bx i y) (p:Space) (n:y≠p) (v:Fin 3→ℚ) (r:Fin 29→ℚ) (e:∀k,p k=v k) (h:∀i,0≤r i∧∑k,(|cc i k-v k|+hh)^2≤r i^2):(r i:ℝ)⁻¹≤‖y-p‖⁻¹:=by
  refine inv_anti₀ (norm_sub_pos_iff.2 n) (le_of_sq_le_sq ?_ (mod_cast (h i).1))
  --> ⊢ ‖y - p‖ ^ 2 ≤ ↑(r i) ^ 2
  rw [ns];refine (sum_le_sum fun k _=>far a k _).trans ?_
  --> ⊢ ∑ i_1, (|↑(cc i i_1) - p.ofLp i_1| + ↑hh) ^ 2 ≤ ↑(r i) ^ 2
  simp only [e];/-> ⊢ ∑ x, (|↑(cc i x) - ↑(v x)| + ↑hh) ^ 2 ≤ ↑(r i) ^ 2 -/ exact_mod_cast (h i).2
abbrev P:=Equiv.Perm (Fin 29)
lemma half (g:Fin 29→Fin 29→ℝ) (s:∀i j,g i j=g j i) (z:∀i,g i i=0):2*∑i,∑j∈Iio i,g i j=∑i,∑j,g i j:=by
  have e (i j):g i j=(if j < i then g i j else 0)+(if i<j then g j i else 0):=by grind
  rw [sum_congr rfl fun i _=>sum_congr (s₁:=univ) rfl fun j _=>e i j]
  --> ⊢ 2 * ∑ i, ∑ j < i, g i j = ∑ i, ∑ j, ((if j < i then g i j else 0) + if i < j then g j i else 0)
  simp only [sum_add_distrib]
  --> ⊢ 2 * ∑ i, ∑ j < i, g i j = (∑ x, ∑ x_1, if x_1 < x then g x x_1 else 0) + ∑ x, ∑ x_1, if x < x_1 then g x_1 x else 0
  rw [sum_comm (f:=fun i j=>if i<j then g j i else 0)]
  --> ⊢ 2 * ∑ i, ∑ j < i, g i j = (∑ x, ∑ x_1, if x_1 < x then g x x_1 else 0) + ∑ y, ∑ x, if x < y then g y x else 0
  simp only [←sum_filter,filter_gt_eq_Iio,two_mul]
lemma vb (s:P) (x:X) (h:∀i,Bx (s i) (x i)) (a:∀i,x i≠pa) (b:∀i,x i≠pb):SS.potential x≤VV:=by
  have A:∑i,(16/(ra i:ℝ)+13/rb i)≤∑i,(16/‖x i-pa‖+13/‖x i-pb‖):=by
    rw [←Equiv.sum_comp s];refine sum_le_sum fun i _=>?_
    --> i : Fin 29;  x✝ : i ∈ univ  ⊢ 16 / ↑(ra (s i)) + 13 / ↑(rb (s i)) ≤ 16 / ‖x i - pa‖ + 13 / ‖x i - pb‖
    have u:=att (h i) pa (a i) ![0,0,1.74] ra (by intro k;fin_cases k <;> norm_num [pa]) (by decide +kernel)
    --> u : (↑(ra (s i)))⁻¹ ≤ ‖x i - pa‖⁻¹
    have v:=att (h i) pb (b i) ![0,0,-2.141] rb (by intro k;fin_cases k <;> norm_num [pb]) (by decide +kernel)
    --> v : (↑(rb (s i)))⁻¹ ≤ ‖x i - pb‖⁻¹
    simp only [div_eq_mul_inv];/-> ⊢ 16 * (↑(ra (s i)))⁻¹ + 13 * (↑(rb (s i)))⁻¹ ≤ 16 * ‖x i - pa‖⁻¹ + 13 * ‖x i - pb‖⁻¹ -/ linarith
  have B:∑i,∑j∈Iio i,1/‖x i-x j‖≤∑i,∑j∈Iio i,1/(dd (s i) (s j):ℝ):=sum_le_sum fun i _=>sum_le_sum fun j m=>one_div_le_one_div_of_le (Rat.cast_pos.2 ((dp _ _).1 (s.injective.ne (mem_Iio.1 m).ne'))) (sep (h i) (h j))
  have z:∀i,dd i i=0:=by decide +kernel
  have C:=half (fun i j=>1/dd (s i) (s j)) (fun i j=>by rw [(dp _ _).2.1]) (by simp [z])
  --> C : 2 * ∑ i, ∑ j < i, 1 / ↑(dd (s i) (s j)) = ∑ i, ∑ j, 1 / ↑(dd (s i) (s j))
  have F:∑i,∑j,1/(dd (s i) (s j):ℝ)=∑i,∑j,1/(dd i j:ℝ):=Fintype.sum_equiv s _ _ fun i=>Fintype.sum_equiv s _ _ fun j=>rfl
  have G:(∑i,∑j,1/dd i j)/2-∑i,(16/ra i+13/rb i)+208000/3881≤VV:=by decide +kernel
  have G:=(Rat.cast_le (K:=ℝ)).2 G
  --> G : ↑((∑ i, ∑ j, 1 / dd i j) / 2 - ∑ i, (16 / ra i + 13 / rb i) + 208000 / 3881) ≤ ↑VV
  push_cast at G
  --> G : (∑ x, ∑ x_1, 1 / ↑(dd x x_1)) / 2 - ∑ x, (16 / ↑(ra x) + 13 / ↑(rb x)) + 208000 / 3881 ≤ ↑VV
  rw [pot];/-> ⊢ ∑ i, ∑ j < i, 1 / ‖x i - x j‖ - ∑ i, (16 / ‖x i - pa‖ + 13 / ‖x i - pb‖) + 208 / 3.881 ≤ ↑VV -/ linarith
lemma fub (g:Fin 29×Fin 3→ℝ→ℝ):∫x:X,∏a,g a (x a.1 a.2)=∏a,∫t,g a t:=by
  simp only [Fintype.prod_prod_type]
  --> ⊢ ∫ (x : X), ∏ x_1, ∏ x_2, g (x_1, x_2) ((x x_1).ofLp x_2) = ∏ x, ∏ y, ∫ (t : ℝ), g (x, y) t
  rw [integral_fintype_prod_volume_eq_prod (fun i (y:Space)=>∏k,g (i,k) (y k))]
  --> ⊢ ∏ i, ∫ (x : Space), ∏ k, g (i, k) (x.ofLp k) = ∏ x, ∏ y, ∫ (t : ℝ), g (x, y) t
  refine prod_congr rfl fun i _=>?_
  --> i : Fin 29;  x✝ : i ∈ univ  ⊢ ∫ (x : Space), ∏ k, g (i, k) (x.ofLp k) = ∏ y, ∫ (t : ℝ), g (i, y) t
  rw [←integral_fintype_prod_volume_eq_prod]
  --> ⊢ ∫ (x : Space), ∏ k, g (i, k) (x.ofLp k) = ∫ (x : Fin 3 → ℝ), ∏ i_1, g (i, i_1) (x i_1)
  exact (EuclideanSpace.volume_preserving_symm_measurableEquiv_toLp (Fin 3)).integral_comp' (fun y=>∏k,g (i,k) (y k))
lemma prods:∃F:P→X→ℝ,(∀s,Sm (F s))∧(∀s x,F s x≠0→∀i,Bx (s i) (x i))∧(∀(s t:P) x,F (s*t) (x∘t)=F s x)∧∀s i k,∫x,D (F s) (ee i k) x^2<KK*∫x,F s x^2:=by
  obtain ⟨f,h,b,e⟩:=bump hh KK (by norm_num [hh]) (by norm_num [hh,KK])
  --> f : ℝ → ℝ;  h : ContDiff ℝ (↑⊤) f;  b : ∀ (t : ℝ), f t ≠ 0 → |t| ≤ ↑hh
  --> e : ∫ (t : ℝ), deriv f t ^ 2 < KK * ∫ (t : ℝ), f t ^ 2
  let F:=fun (s:P) (x:X)=>∏a:Fin 29×Fin 3,f (x a.1 a.2-cc (s a.1) a.2)
  have S (s):Sm (F s):=contDiff_prod fun a _=>h.comp (by fun_prop)
  refine ⟨F,S,fun s x n i k=>b _ (prod_ne_zero_iff.1 n (i,k) (mem_univ _)),fun s t x=>Fintype.prod_equiv (t.prodCongr (.refl _)) _ _ fun a=>rfl,fun s i k=>?_⟩
  --> s : P;  i : Fin 29;  k : Fin 3
  let g:=fun a:Fin 29×Fin 3=>if a=(i,k) then deriv f else f
  have d (x):D (F s) (ee i k) x=∏a,g a (x a.1 a.2-cc (s a.1) a.2):=by
    rw [←mul_prod_erase _ _ (mem_univ (i,k))]
    --> ⊢ D (F s) (ee i k) x = g (i, k) ((x (i, k).1).ofLp (i, k).2 - ↑(cc (s (i, k).1) (i, k).2)) * ∏ x_1 ∈ univ.erase (i, k), g x_1 ((x x_1.1).ofLp x_1.2 - ↑(cc (s x_1.1) x_1.2))
    have u:HasDerivAt (fun t=>f (x i k-cc (s i) k+t)) (g (i,k) (x i k-cc (s i) k)) 0:=
      HasDerivAt.comp_const_add _ _ (by simpa [g] using h.differentiable (by simp) (x i k-cc (s i) k))
    refine (ln (S s) _ x).unique ((u.mul_const _).congr_of_eventuallyEq (.of_forall fun t=>?_))
    --> t : ℝ  ⊢ (fun t => F s (x + t • ee i k)) t = (fun y => f ((x i).ofLp k - ↑(cc (s i) k) + y) * …) t
    dsimp only [F];rw [←mul_prod_erase _ _ (mem_univ (i,k))]
    --> ⊢ f (((x + t • ee i k) (i, k).1).ofLp (i, k).2 - ↑(cc (s (i, k).1) (i, k).2)) * ∏ x_1 ∈ univ.erase (i, k), f (((x + t • ee i k) x_1.1).ofLp x_1.2 - ↑(cc (s x_1.1) x_1.2)) = f ((x i).ofLp k - ↑(cc (s i) k) + t) * …
    refine congrArg₂ _ (by simp [ee,add_sub_right_comm]) (prod_congr rfl fun ⟨j,l⟩ m=>?_)
    --> x✝ : Fin 29 × Fin 3;  j : Fin 29;  l : Fin 3;  m : (j, l) ∈ univ.erase (i, k)
    --> ⊢ f (((x + t • ee i k) (j, l).1).ofLp (j, l).2 - ↑(cc (s (j, l).1) (j, l).2)) = g (j, l) ((x (j, l).1).ofLp (j, l).2 - ↑(cc (s (j, l).1) (j, l).2))
    have m:=ne_of_mem_erase m
    --> m : (j, l) ≠ (i, k)
    simp only [g,if_neg m]
    --> ⊢ f (((x + t • ee i k) j).ofLp l - ↑(cc (s j) l)) = f ((x j).ofLp l - ↑(cc (s j) l))
    by_cases z:j=i
    --> z : j = i
    · have:l≠k:=fun o=>m (by rw [z,o])
      simp [ee,z,this]
    --> z : ¬j = i
    · simp [ee,z]
  simp only [d];simp only [F,←Finset.prod_pow]
  --> ⊢ ∫ (x : X), ∏ x_1, g x_1 ((x x_1.1).ofLp x_1.2 - ↑(cc (s x_1.1) x_1.2)) ^ 2 < KK * ∫ (x : X), ∏ x_1, f ((x x_1.1).ofLp x_1.2 - ↑(cc (s x_1.1) x_1.2)) ^ 2
  rw [fub fun a t=>g a (t-cc (s a.1) a.2)^2,fub fun a t=>f (t-cc (s a.1) a.2)^2]
  --> ⊢ ∏ a, ∫ (t : ℝ), g a (t - ↑(cc (s a.1) a.2)) ^ 2 < KK * ∏ a, ∫ (t : ℝ), f (t - ↑(cc (s a.1) a.2)) ^ 2
  have tr (f:ℝ→ℝ) (c):∫t,f (t-c)^2=∫t,f t^2:=integral_sub_right_eq_self (fun t=>f t^2) c
  simp only [tr]
  --> ⊢ ∏ x, ∫ (t : ℝ), g x t ^ 2 < KK * ∏ x, ∫ (t : ℝ), f t ^ 2
  rw [←mul_prod_erase _ _ (mem_univ (i,k)),←mul_prod_erase univ _ (mem_univ (i,k)),←mul_assoc,prod_congr rfl (g:=fun _=>∫t,f t^2) fun a m=>by simp only [g,if_neg (ne_of_mem_erase m)]]
  --> ⊢ (∫ (t : ℝ), g (i, k) t ^ 2) * ∏ x ∈ univ.erase (i, k), ∫ (t : ℝ), f t ^ 2 < (KK * ∫ (t : ℝ), f t ^ 2) * ∏ x ∈ univ.erase (i, k), ∫ (t : ℝ), f t ^ 2
  refine mul_lt_mul_of_pos_right (by simpa [g] using e) (prod_pos fun _ _=>?_)
  --> x✝¹ : Fin 29 × Fin 3;  x✝ : x✝¹ ∈ univ.erase (i, k)  ⊢ 0 < ∫ (t : ℝ), f t ^ 2
  have:0≤∫t,deriv f t^2:=by positivity
  unfold KK at e;/-> e : ∫ (t : ℝ), deriv f t ^ 2 < 9.85 * ∫ (t : ℝ), f t ^ 2 -/ linarith
lemma sqs {ι} [Fintype ι] (c a:ι→ℝ) (h:∀s,c s^2=1) (u:∀s t,a s≠0→a t≠0→s=t):(∑s,c s*a s)^2=∑s,a s^2:=by
  rw [sq,sum_mul_sum];refine sum_congr rfl fun s _=>?_
  --> s : ι;  x✝ : s ∈ univ  ⊢ ∑ j, c s * a s * (c j * a j) = a s ^ 2
  rw [Fintype.sum_eq_single s (by grind)];/-> ⊢ c s * a s * (c s * a s) = a s ^ 2 -/ grind
lemma anti:∃f,Sm f∧HasCompactSupport f∧Pauli 15 f∧(∀x,f x≠0→∃s:P,∀i,Bx (s i) (x i))∧∀i k,∫x,D f (ee i k) x^2<KK*∫x,f x^2:=by
  obtain ⟨F,S,b,p,e⟩:=prods
  --> F : P → X → ℝ;  S : ∀ (s : P), Sm (F s)
  --> b : ∀ (s : P) (x : X), F s x ≠ 0 → ∀ (i : Fin 29), Bx (s i) (x i)
  --> p : ∀ (s t : P) (x : Fin 29 → Space), F (s * t) (x ∘ ⇑t) = F s x
  --> e : ∀ (s : P) (i : Fin 29) (k : Fin 3), ∫ (x : X), D (F s) (ee i k) x ^ 2 < KK * ∫ (x : X), F s x ^ 2
  obtain ⟨ft⟩:=nonempty_fintype P
  --> ft : Fintype P
  let c:P→ℝ:=fun s=>(s.sign:ℤ)
  have c2 (s):c s^2=1:=by rcases Int.units_eq_one_or s.sign with h|h <;> simp [c,h]
  let f:=fun x=>∑s,c s*F s x
  have h:Sm f:=ContDiff.sum fun s _=>contDiff_const.mul (S s)
  have B (x) (n:f x≠0):∃s:P,∀i,Bx (s i) (x i):=by
    obtain ⟨s,_,n⟩:=exists_ne_zero_of_sum_ne_zero n
    --> s : P;  left✝ : s ∈ univ;  n : c s * F s x ≠ 0
    exact ⟨s,b s x (right_ne_zero_of_mul n)⟩
  have C (g:X→ℝ) (H:∀x,g x≠0→∃s:P,∀i,Bx (s i) (x i)):HasCompactSupport g:=by
    refine .intro (isCompact_closedBall 0 6) fun x n=>?_
    --> x : X;  n : x ∉ Metric.closedBall 0 6  ⊢ g x = 0
    contrapose! n
    --> n : g x ≠ 0  ⊢ x ∈ Metric.closedBall 0 6
    obtain ⟨s,a⟩:=H x n
    --> s : P;  a : ∀ (i : Fin 29), Bx (s i) (x i)
    rw [mem_closedBall_zero_iff,pi_norm_le_iff_of_nonneg (by norm_num)]
    --> ⊢ ∀ (i : Fin 29), ‖x i‖ ≤ 6
    refine fun i=>le_of_sq_le_sq ?_ (by norm_num)
    --> i : Fin 29  ⊢ ‖x i‖ ^ 2 ≤ 6 ^ 2
    have:=ins (a i)
    --> this : x i ∈ region
    norm_num [div_pow,region,EuclideanSpace.norm_sq_eq,Fin.sum_univ_three] at this ⊢
    --> this : (x i).ofLp 0 ^ 2 / (169 / 25) + (x i).ofLp 1 ^ 2 / (441 / 100) + (x i).ofLp 2 ^ 2 / (841 / 25) < 1
    --> ⊢ (x i).ofLp 0 ^ 2 + (x i).ofLp 1 ^ 2 + (x i).ofLp 2 ^ 2 ≤ 36
    linarith [sq_nonneg (x i 0),sq_nonneg (x i 1),sq_nonneg (x i 2)]
  have K (s):=C (F s) fun x n=>⟨s,b s x n⟩
  --> K : ∀ (s : P), HasCompactSupport (F s)
  have U (s t:P) (x:X) (a:∀i,Bx (s i) (x i)) (b:∀i,Bx (t i) (x i)):s=t:=Equiv.ext fun i=>by
    --> s t : P;  x : X;  a : ∀ (i : Fin 29), Bx (s i) (x i);  b : ∀ (i : Fin 29), Bx (t i) (x i);  i : Fin 29
    --> ⊢ s i = t i
    by_contra n;/-> n : ¬s i = t i  ⊢ False -/ exact ((dp _ _).1 n).not_ge (by simpa using sep (a i) (b i))
  have db (s v x) (n:D (F s) v x≠0):∀i,Bx (s i) (x i):=fun i k=>
    closure_minimal (t:={x:X| |x i k-cc (s i) k|≤(hh:ℝ)}) (fun x n=>b s x n i k) (isClosed_le (by fun_prop) continuous_const) (support_fderiv_subset ℝ (f:=F s) (fun z=>n (by simp [D,z])))
  refine ⟨f,h,C f B,fun i j n _ x=>?_,B,fun i k=>?_⟩
  --> i j : Fin 29;  n : i ≠ j;  x✝ : ↑i < 15 ↔ ↑j < 15;  x : Fin 29 → Space
  --> ⊢ f (x ∘ ⇑(Equiv.swap i j)) = -f x
  · dsimp only [f];rw [←Equiv.sum_comp (Equiv.mulRight (Equiv.swap i j)),←sum_neg_distrib]
    --> ⊢ ∑ i_1, c ((Equiv.mulRight (Equiv.swap i j)) i_1) * F ((Equiv.mulRight (Equiv.swap i j)) i_1) (x ∘ ⇑(Equiv.swap i j)) = ∑ x_1, -(c x_1 * F x_1 x)
    exact sum_congr rfl fun s _=>by simp [p,c,n]
  --> i : Fin 29;  k : Fin 3
  have A (x):f x^2=∑s,F s x^2:=sqs c _ c2 fun s t u v=>U s t x (b _ _ u) (b _ _ v)
  have G (v x):D f v x^2=∑s,D (F s) v x^2:=by
    rw [(ln h v x).unique (HasDerivAt.fun_sum fun s _=>(ln (S s) v x).const_mul (c s))]
    --> ⊢ (∑ i, c i * D (F i) v x) ^ 2 = ∑ s, D (F s) v x ^ 2
    exact sqs c _ c2 fun s t u v=>U s t x (db _ _ _ u) (db _ _ _ v)
  simp only [A,G]
  --> ⊢ ∫ (x : X), ∑ s, D (F s) (ee i k) x ^ 2 < KK * ∫ (x : X), ∑ s, F s x ^ 2
  rw [integral_finset_sum _ fun s _=>i1 (S s) (K s) _,integral_finset_sum _ fun s _=>i0 (S s).continuous (K s),mul_sum]
  --> ⊢ ∑ i_1, ∫ (a : X), D (F i_1) (ee i k) a ^ 2 < ∑ i, KK * ∫ (a : X), F i a ^ 2
  exact sum_lt_sum_of_nonempty univ_nonempty fun s _=>e s i k
lemma upper:∃f,SS.IsState f∧SS.energy f≤43.5*KK+VV:=by
  obtain ⟨g,s,c,p,b,e⟩:=anti
  --> g : X → ℝ;  s : Sm g;  c : HasCompactSupport g;  p : Pauli 15 g
  --> b : ∀ (x : X), g x ≠ 0 → ∃ s, ∀ (i : Fin 29), Bx (s i) (x i)
  --> e : ∀ (i : Fin 29) (k : Fin 3), ∫ (x : X), D g (ee i k) x ^ 2 < KK * ∫ (x : X), g x ^ 2
  have N:0<∫x,g x^2:=pos_of_mul_pos_right ((integral_nonneg fun _=>sq_nonneg _).trans_lt (e 0 0)) (by norm_num [KK])
  obtain ⟨a,A⟩:∃a:ℝ,a^2*∫x,g x^2=1:=⟨√(∫x,g x^2)⁻¹,by rw [Real.sq_sqrt (by positivity),inv_mul_cancel₀ N.ne']⟩
  let f:=fun x=>a*g x
  have S:Sm f:=contDiff_const.mul s
  have C:HasCompactSupport f:=c.mul_left
  have n:∫x,f x^2=1:=by simpa only [f,mul_pow,integral_const_mul] using A
  have B (x) (z:f x≠0):=b x (right_ne_zero_of_mul z)
  --> B : ∀ (x : X), f x ≠ 0 → ∃ s, ∀ (i : Fin 29), Bx (s i) (x i)
  have E (i k):∫x,D f (ee i k) x^2≤KK:=by
    have d (v x):=(ln S v x).unique ((ln s v x).const_mul a)
    --> d : ∀ (v x : X), D f v x = a * D g v x
    simp only [d,mul_pow,integral_const_mul]
    --> ⊢ a ^ 2 * ∫ (a : X), D g (ee i k) a ^ 2 ≤ KK
    exact (mul_le_mul_of_nonneg_left (e i k).le (sq_nonneg a)).trans (by rw [mul_left_comm,A,mul_one])
  refine ⟨f,⟨S,C,⟨fun i j u v x=>by simp [f,p i j u v x],fun x z i=>(B x z).elim fun _ h=>ins (h i)⟩,n⟩,?_⟩
  --> ⊢ SS.energy f ≤ 43.5 * KK + ↑VV
  unfold Particles.energy
  --> ⊢ ∫ (x : Fin 29 → Space), kinetic SS.mass f x + SS.potential x * f x ^ 2 ≤ 43.5 * KK + ↑VV
  by_cases I:Integrable fun x=>kinetic SS.mass f x+SS.potential x*f x^2
  swap
  --> I : ¬Integrable (fun x => kinetic SS.mass f x + SS.potential x * f x ^ 2) volume
  · rw [integral_undef I];/-> ⊢ 0 ≤ 43.5 * KK + ↑VV -/ norm_num [KK,VV]
  --> I : Integrable (fun x => kinetic SS.mass f x + SS.potential x * f x ^ 2) volume
  have j (i):=integrable_finset_sum univ fun k _=>i1 S C (ee i k)
  --> j : ∀ (i : Fin 29), Integrable (fun a => ∑ i_1, D f (ee i i_1) a ^ 2) volume
  have J:=(integrable_finset_sum univ fun i _=>j i).div_const 2
  --> J : Integrable (fun x => (∑ i, ∑ i_1, D f (ee i i_1) x ^ 2) / 2) volume
  have L:=(i0 S.continuous C).const_mul (VV:ℝ)
  --> L : Integrable (fun x => ↑VV * f x ^ 2) volume
  refine (integral_mono_ae I (J.add L) ?_).trans ?_
  --> ⊢ (fun x => …) ≤ᵐ[volume] (fun x => (∑ i, ∑ i_1, D f (ee i i_1) x ^ 2) / 2) + fun x => ↑VV * f x ^ 2
  · have ae (p:Space):∀ᵐ x:X,∀i,x i≠p:=ae_all_iff.2 fun i=>Measure.ae_eval_ne (fun _:Fin 29=>(volume:Measure Space)) i p
    filter_upwards [ae pa,ae pb] with x u v
    --> x : Fin 29 → Space;  u : ∀ (i : Fin 29), x i ≠ pa;  v : ∀ (i : Fin 29), x i ≠ pb
    --> ⊢ … ≤ (… + fun x => ↑VV * f x ^ 2) x
    simp only [kin,Pi.add_apply]
    --> ⊢ (∑ i, ∑ k, D f (ee i k) x ^ 2) / 2 + SS.potential x * f x ^ 2 ≤ … + ↑VV * f x ^ 2
    by_cases z:f x=0
    --> z : f x = 0
    · simp [z]
    --> z : ¬f x = 0
    obtain ⟨t,h⟩:=B x z
    --> t : P;  h : ∀ (i : Fin 29), Bx (t i) (x i)
    gcongr;/-> ⊢ SS.potential x ≤ ↑VV -/ exact vb t x h u v
  --> ⊢ ∫ (x : Fin 29 → Space), ((fun x => (∑ i, ∑ i_1, D f (ee i i_1) x ^ 2) / 2) + fun x => ↑VV * f x ^ 2) x ≤ 43.5 * KK + ↑VV
  rw [integral_add' J L,integral_const_mul,n,integral_div,integral_finset_sum _ fun i _=>j i]
  --> ⊢ (∑ i, ∫ (a : X), ∑ i_1, D f (ee i i_1) a ^ 2) / 2 + ↑VV * 1 ≤ 43.5 * KK + ↑VV
  have:=sum_le_card_nsmul univ (fun i=>∫x,∑k,D f (ee i k) x^2) (3*KK) fun i _=>by
    --> i : Fin 29;  x✝ : i ∈ univ  ⊢ ∫ (x : X), ∑ k, D f (ee i k) x ^ 2 ≤ 3 * KK
    rw [integral_finset_sum _ fun k _=>i1 S C _,Fin.sum_univ_three];/-> ⊢ ((∫ (a : X), D f (ee i 0) a ^ 2) + ∫ (a : X), D f (ee i 1) a ^ 2) + ∫ (a : X), D f (ee i 2) a ^ 2 ≤ 3 * KK -/ linarith [E i 0,E i 1,E i 2]
  --> this : ∑ i, ∫ (x : X), ∑ k, D f (ee i k) x ^ 2 ≤ #univ • (3 * KK)
  rw [card_fin,nsmul_eq_mul] at this
  --> this : ∑ i, ∫ (x : X), ∑ k, D f (ee i k) x ^ 2 ≤ ↑29 * (3 * KK)
  push_cast at this;/-> this : ∑ i, ∫ (x : X), ∑ k, D f (ee i k) x ^ 2 ≤ 29 * (3 * KK) -/ linarith
theorem main : Facts → Claim (-3983.5) ∧ ¬Claim (528.49) := by
  intro _
  --> a✝ : Facts
  obtain ⟨f,h,e⟩:=_root_.upper
  --> f : (Fin 29 → Space) → ℝ;  h : SS.IsState f;  e : SS.energy f ≤ 43.5 * KK + ↑VV
  have l:∀ a∈SS.energy '' {f|SS.IsState f}, -3983.5≤a:=by
    rintro _ ⟨g,h,rfl⟩;/-> g : (Fin 29 → Space) → ℝ;  h : g ∈ {f | SS.IsState f}  ⊢ -3983.5 ≤ SS.energy g -/ exact lower g h
  refine ⟨le_csInf ⟨_,f,h,rfl⟩ l,fun c=>?_⟩
  --> c : Claim 528.49  ⊢ False
  have:=(le_trans c (csInf_le ⟨_,l⟩ ⟨f,h,rfl⟩)).trans e
  --> this : 528.49 ≤ 43.5 * KK + ↑VV
  norm_num [KK,VV] at this
```
